# Turning C₄H₁₀BBe into C₃H₁₀BLiN: bounds proved in Lean

## Problem

I want rigorous lower and upper bounds on the change in the ground-state energy of a model transition state for passing a hydrogen atom from C₃H₈ to CH₂BBe when the charge of C13 rises to 7 and the charge of Be12 falls to 3, in hartree. It keeps its 43 electrons, and no nucleus moves. The number after an element's symbol is that nucleus's place in the list, counted from 1. The Hamiltonian is the nonrelativistic Coulomb one, with fixed point nuclei, and each energy includes their repulsion. The Lean file below gives their positions in bohr. Each energy is the infimum over states of every spin.

## Result

The exact value is between -3613.22 and 3614.90.

## The claim in Lean 4

```lean
import Mathlib

open MeasureTheory

abbrev Space := EuclideanSpace ℝ (Fin 3)

/-- `N` quantum particles: their masses, their potential energy, and a condition on their wave function. -/
structure Particles (N : ℕ) where
  mass : Fin N → ℝ
  potential : (Fin N → Space) → ℝ
  Allowed : ((Fin N → Space) → ℝ) → Prop

def Particles.IsState {N : ℕ} (S : Particles N) (ψ : (Fin N → Space) → ℝ) : Prop :=
  ContDiff ℝ (⊤ : ℕ∞) ψ ∧ HasCompactSupport ψ ∧ S.Allowed ψ ∧ ∫ x, ψ x ^ 2 = 1

noncomputable def kinetic {N : ℕ} (mass : Fin N → ℝ) (ψ : (Fin N → Space) → ℝ)
    (x : Fin N → Space) : ℝ :=
  ∑ i, ∑ k, fderiv ℝ ψ x (Pi.single i (EuclideanSpace.single k 1)) ^ 2 / (2 * mass i)

noncomputable def Particles.energy {N : ℕ} (S : Particles N) (ψ : (Fin N → Space) → ℝ) : ℝ :=
  ∫ x, (kinetic S.mass ψ x + S.potential x * ψ x ^ 2)

noncomputable def Particles.groundEnergy {N : ℕ} (S : Particles N) : ℝ :=
  sInf (S.energy '' {ψ | S.IsState ψ})

/-- The Pauli principle for electrons, of which the first `up` have spin up and the rest spin down. -/
def Pauli {N : ℕ} (up : ℕ) (ψ : (Fin N → Space) → ℝ) : Prop :=
  ∀ i j : Fin N, i ≠ j → (i.val < up ↔ j.val < up) → ∀ x, ψ (x ∘ Equiv.swap i j) = -ψ x

/-- The Coulomb energy of electrons at `x`, among nuclei given as (charge, position). -/
noncomputable def coulomb {N : ℕ} (nuclei : List (ℝ × Space)) (x : Fin N → Space) : ℝ :=
  ∑ i, ((∑ j ∈ Finset.Iio i, 1 / ‖x i - x j‖) - (nuclei.map fun n => n.1 / ‖x i - n.2‖).sum)

/-- The Coulomb repulsion of the nuclei, with each pair counted once. -/
noncomputable def nuclearRepulsion : List (ℝ × Space) → ℝ
  | [] => 0
  | n :: rest => (rest.map fun m => n.1 * m.1 / ‖n.2 - m.2‖).sum + nuclearRepulsion rest

/-- `N` electrons, `up` of them with spin up, among fixed nuclei. -/
noncomputable def molecule (N up : ℕ) (nuclei : List (ℝ × Space)) : Particles N where
  mass _ := 1
  potential x := coulomb nuclei x + nuclearRepulsion nuclei
  Allowed := Pauli up

/-- The same particles, with a further condition on their wave function. -/
def Particles.restrict {N : ℕ} (S : Particles N) (P : ((Fin N → Space) → ℝ) → Prop) : Particles N :=
  { S with Allowed := fun ψ => S.Allowed ψ ∧ P ψ }

/-- The same particles, with `V` added to their potential energy. -/
def Particles.perturb {N : ℕ} (S : Particles N) (V : (Fin N → Space) → ℝ) : Particles N :=
  { S with potential := fun x => S.potential x + V x }

/-- The energy levels, by the min-max principle. They are counted from 0, with multiplicity. -/
noncomputable def Particles.level {N : ℕ} (S : Particles N) (k : ℕ) : ℝ :=
  sInf {E | ∃ ψ : Fin (k + 1) → (Fin N → Space) → ℝ, ∀ c : Fin (k + 1) → ℝ, ∑ a, c a ^ 2 = 1 →
    S.IsState (∑ a, c a • ψ a) ∧ S.energy (∑ a, c a • ψ a) ≤ E}

noncomputable def mean {N : ℕ} (f ψ : (Fin N → Space) → ℝ) : ℝ :=
  ∫ x, f x * ψ x ^ 2

/-- The value of `A` in the ground state, or its least value if there are several: the lower limit of
`A ψ` as the energy of `ψ` tends to the lowest. -/
noncomputable def Particles.groundValue {N : ℕ} (S : Particles N) (A : ((Fin N → Space) → ℝ) → ℝ) : ℝ :=
  sSup {a | ∃ ε > 0, ∀ ψ, S.IsState ψ → S.energy ψ ≤ S.groundEnergy + ε → a ≤ A ψ}

noncomputable def changed : List (ℝ × Space) :=
  [(6, !₂[-0.009, -0.051, -5.689]), (6, !₂[-0.028, -0.866, -2.928]), (6, !₂[0.043, 1.398, -1.151]),
   (1, !₂[-1.641, 1.128, -6.102]), (1, !₂[1.689, 1.028, -6.109]), (1, !₂[-0.061, -1.689, -6.931]),
   (1, !₂[-1.728, -1.977, -2.553]), (1, !₂[1.603, -2.077, -2.56]), (1, !₂[1.743, 2.51, -1.47]),
   (1, !₂[-1.588, 2.61, -1.464]), (1, !₂[0.025, 0.637, 1.282]), (3, !₂[-0.036, 2.069, 5.952]),
   (7, !₂[0.007, -0.125, 3.719]), (5, !₂[0.016, -2.424, 4.888]), (1, !₂[-0.07, 3.786, 7.779]),
   (1, !₂[0.019, -4.249, 6.169])]

noncomputable def nuclei : List (ℝ × Space) :=
  [(6, !₂[-0.009, -0.051, -5.689]), (6, !₂[-0.028, -0.866, -2.928]), (6, !₂[0.043, 1.398, -1.151]),
   (1, !₂[-1.641, 1.128, -6.102]), (1, !₂[1.689, 1.028, -6.109]), (1, !₂[-0.061, -1.689, -6.931]),
   (1, !₂[-1.728, -1.977, -2.553]), (1, !₂[1.603, -2.077, -2.56]), (1, !₂[1.743, 2.51, -1.47]),
   (1, !₂[-1.588, 2.61, -1.464]), (1, !₂[0.025, 0.637, 1.282]), (4, !₂[-0.036, 2.069, 5.952]),
   (6, !₂[0.007, -0.125, 3.719]), (5, !₂[0.016, -2.424, 4.888]), (1, !₂[-0.07, 3.786, 7.779]),
   (1, !₂[0.019, -4.249, 6.169])]

noncomputable def quantity : ℝ :=
  (molecule 43 22 changed).groundEnergy
    - (molecule 43 22 nuclei).groundEnergy

def Claim (bound : ℝ) : Prop :=
  bound ≤ quantity
```

No numerical facts are assumed, so `Facts` below is just `True`.

## Proof

Comments that start with `-->` or `/->` are Lean's own output: what is new in the first goal and its hypotheses before the next tactic, apart from very long entries. In them, … is a subterm that hasn't changed since that goal or hypothesis was last shown.

```lean
noncomputable section
abbrev X := Fin 43 → Space
abbrev Sm (f:X→ℝ) := ContDiff ℝ (⊤:ℕ∞) f
def ee (i:Fin 43) (k:Fin 3):X := Pi.single i (EuclideanSpace.single k 1)
def St (f:X→ℝ) := Sm f ∧ HasCompactSupport f ∧ Pauli 22 f ∧ ∫ x,f x^2=1
variable {f:X→ℝ}
lemma cd (h:Sm f) (v:X):Continuous fun x=>fderiv ℝ f x v :=
 (h.continuous_fderiv (by simp)).clm_apply continuous_const
lemma im (h:St f) {g:X→ℝ} (c:Continuous g):Integrable fun x=>g x*f x :=
 (c.mul h.1.continuous).integrable_of_hasCompactSupport h.2.1.mul_left
lemma iq (h:St f) {g:X→ℝ} (c:Continuous g):Integrable fun x=>g x*f x^2 := by
 simpa [sq,mul_assoc] using im h (c.mul h.1.continuous)
lemma idd (h:St f) (v:X):Integrable fun x=>fderiv ℝ f x v^2 := …  -- left out, as it's much like another proof
lemma ibp (h:St f) {g:X→ℝ} (c:Sm g) (v:X):∃ w:X→ℝ,Integrable w ∧ ∫ x,w x=0 ∧ ∀ x,(fderiv ℝ g x v/2-43*g x^2)*f x^2≤fderiv ℝ f x v^2/172+w x := by
 have s:Sm (g*(f*f)):=c.mul (h.1.mul h.1)
 have k:HasCompactSupport (g*(f*f)):=h.2.1.mul_left.mul_left
 have i:Integrable _ volume:=(cd s v).integrable_of_hasCompactSupport (μ:=volume) (k.fderiv_apply ℝ v)
 --> i : Integrable (fun x => (fderiv ℝ (g * (f * f)) x) v) volume
 refine ⟨_,i.div_const 2,?_,fun x=>?_⟩
 --> ⊢ ∫ (x : X), (fderiv ℝ (g * (f * f)) x) v / 2 = 0
 · have:=integral_mul_fderiv_eq_neg_fderiv_mul_of_integrable (μ:=volume) (f:=fun _:X=>(1:ℝ)) (g:=g*(f*f)) (v:=v) (by simp) (by simpa using i) (by simp only [one_mul];exact s.continuous.integrable_of_hasCompactSupport k) (by simp) (fun x _=>s.differentiable (by simp) x)
   --> this : ∫ (x : X), 1 * (fderiv ℝ (g * (f * f)) x) v = -∫ (x : X), (fderiv ℝ (fun x => 1) x) v * (g * (f * f)) x
   simpa [integral_div] using this
 --> x : X  ⊢ … ≤ (fderiv ℝ f x) v ^ 2 / 172 + (fderiv ℝ (g * (f * f)) x) v / 2
 have a:=(h.1.differentiable (by simp) x).hasFDerivAt
 --> a : HasFDerivAt f (fderiv ℝ f x) x
 rw [((c.differentiable (by simp) x).hasFDerivAt.mul (a.mul a)).fderiv]
 --> ⊢ … ≤ (fderiv ℝ f x) v ^ 2 / 172 + (g x • (f x • fderiv ℝ f x + f x • fderiv ℝ f x) + (f * f) x • fderiv ℝ g x) v / 2
 simp
 --> ⊢ … ≤ (fderiv ℝ f x) v ^ 2 / 172 + (g x * (f x * (fderiv ℝ f x) v) + g x * (f x * (fderiv ℝ f x) v) + f x * f x * (fderiv ℝ g x) v) / 2
 nlinarith [sq_nonneg (fderiv ℝ f x v+86*g x*f x)]
lemma fld (i:Fin 43) (c:Space) {e:ℝ} (he:0<e):∃ g:Fin 3→X→ℝ,(∀ k,Sm (g k)) ∧ ∀ x,1/√(‖x i-c‖^2+e)-43≤∑ k,(fderiv ℝ (g k) x (ee i k)/2-43*g k x^2) := by
 let q (x:X):=∑ k,(x i k-c k)^2+e
 have p x:0<q x:=by positivity
 have n x:√(q x)≠0:=(Real.sqrt_pos.2 (p x)).ne'
 have s k:Sm fun x=>x i k-c k:=by unfold Sm;/-> ⊢ ContDiff ℝ ↑⊤ fun x => (x i).ofLp k - c.ofLp k -/ fun_prop
 have t:Sm q:=(ContDiff.sum fun k _=>(s k).pow 2).add contDiff_const
 refine ⟨fun k x=>(x i k-c k)*(√(q x))⁻¹,fun k=>(s k).mul ((t.sqrt fun x=>(p x).ne').inv n),fun x=>?_⟩
 --> x : X
 --> ⊢ 1 / √(‖x i - c‖ ^ 2 + e) - 43 ≤ ∑ k, ((fderiv ℝ ((fun k x => ((x i).ofLp k - c.ofLp k) * (√(q x))⁻¹) k) x) (ee i k) / 2 - 43 * (fun k x => ((x i).ofLp k - c.ofLp k) * (√(q x))⁻¹) k x ^ 2)
 have a (k:Fin 3):HasFDerivAt (fun x:X=>x i k-c k) _ x:=(((EuclideanSpace.proj k).comp (ContinuousLinearMap.proj i):X→L[ℝ]ℝ).hasFDerivAt).sub_const (c k)
 --> a : ∀ (k : Fin 3), HasFDerivAt (fun x => (x i).ofLp k - c.ofLp k) (EuclideanSpace.proj k ∘SL ContinuousLinearMap.proj i) x
 have b:HasFDerivAt q _ x:=(HasFDerivAt.fun_sum fun k _=>(a k).pow 2).add_const e
 --> b : HasFDerivAt q (∑ i_1, (2 • ((x i).ofLp i_1 - c.ofLp i_1) ^ (2 - 1)) • EuclideanSpace.proj i_1 ∘SL ContinuousLinearMap.proj i) x
 have d k:fderiv ℝ (fun x:X=>(x i k-c k)*(√(q x))⁻¹) x (ee i k)=(√(q x))⁻¹-((x i k-c k)*(√(q x))⁻¹)^2*(√(q x))⁻¹:=by
  have z:HasFDerivAt (fun x:X=>(x i k-c k)*(√(q x))⁻¹) _ x:=(a k).mul ((hasDerivAt_inv (n x)).comp_hasFDerivAt x (b.sqrt (p x).ne'))
  --> z : HasFDerivAt (fun x => ((x i).ofLp k - c.ofLp k) * (√(q x))⁻¹) (((x i).ofLp k - c.ofLp k) • -(√(q x) ^ 2)⁻¹ • (1 / (2 * √(q x))) • ∑ i_1, (2 • ((x i).ofLp i_1 - c.ofLp i_1) ^ (2 - 1)) • EuclideanSpace.proj i_1 ∘SL ContinuousLinearMap.proj i + (√(q x))⁻¹ • EuclideanSpace.proj k ∘SL ContinuousLinearMap.proj i) x
  rw [z.fderiv];simp [ee];/-> ⊢ -(((x i).ofLp k - c.ofLp k) * ((√(q x) ^ 2)⁻¹ * ((√(q x))⁻¹ * 2⁻¹ * (2 * ((x i).ofLp k - c.ofLp k))))) + (√(q x))⁻¹ = … -/ ring
 have l:∑ k,((x i k-c k)*(√(q x))⁻¹)^2≤1:=by
  simp only [mul_pow,inv_pow,Real.sq_sqrt (p x).le,←Finset.sum_mul]
  --> ⊢ (∑ i_1, ((x i).ofLp i_1 - c.ofLp i_1) ^ 2) * (q x)⁻¹ ≤ 1
  exact (div_le_one (p x)).2 (le_add_of_nonneg_right he.le)
 rw [show ‖x i-c‖^2+e=q x by simp [q,EuclideanSpace.norm_sq_eq]]
 --> ⊢ 1 / √(q x) - 43 ≤ …
 simp only [d,Fin.sum_univ_three,one_div] at l ⊢
 --> l : (((x i).ofLp 0 - c.ofLp 0) * (√(q x))⁻¹) ^ 2 + (((x i).ofLp 1 - c.ofLp 1) * (√(q x))⁻¹) ^ 2 + (((x i).ofLp 2 - c.ofLp 2) * (√(q x))⁻¹) ^ 2 ≤ 1
 --> ⊢ (√(q x))⁻¹ - 43 ≤ ((√(q x))⁻¹ - (((x i).ofLp 0 - c.ofLp 0) * (√(q x))⁻¹) ^ 2 * (√(q x))⁻¹) / 2 - 43 * (((x i).ofLp 0 - c.ofLp 0) * (√(q x))⁻¹) ^ 2 + (((√(q x))⁻¹ - (((x i).ofLp 1 - c.ofLp 1) * (√(q x))⁻¹) ^ 2 * (√(q x))⁻¹) / 2 - 43 * (((x i).ofLp 1 - c.ofLp 1) * (√(q x))⁻¹) ^ 2) + (((√(q x))⁻¹ - (((x i).ofLp 2 - c.ofLp 2) * (√(q x))⁻¹) ^ 2 * (√(q x))⁻¹) / 2 - 43 * (((x i).ofLp 2 - c.ofLp 2) * (√(q x))⁻¹) ^ 2)
 nlinarith only [l,mul_le_mul_of_nonneg_right l (show 0≤(√(q x))⁻¹ by positivity)]
abbrev K (f:X→ℝ):=kinetic (fun _=>1) f
lemma ik (h:St f):Integrable (K f):=
 integrable_finset_sum _ fun i _=>integrable_finset_sum _ fun k _=>(idd h _).div_const _
def U (f:X→ℝ) (c:Space) (x:X):=(∑ i,1/‖x i-c‖)*f x^2
lemma up (f c x):0≤U f c x:=by unfold U;/-> ⊢ 0 ≤ (∑ i, 1 / ‖x i - c‖) * f x ^ 2 -/ positivity
def B (f:X→ℝ):=(∫ x,K f x)/86+1849
lemma reg (h:St f) (c:Space) {e:ℝ} (he:0<e):let u:=fun x:X=>(∑ i,1/√(‖x i-c‖^2+e))*f x^2;Integrable u ∧ ∫ x,u x≤B f:=by
 intro u
 --> u : X → ℝ  ⊢ Integrable u volume ∧ ∫ (x : X), u x ≤ B f
 have iu:Integrable u:=iq h (continuous_finset_sum _ fun i _=>continuous_const.div (by fun_prop) fun x=>by positivity)
 choose g s l using fun i=>fld i c he
 --> g : Fin 43 → Fin 3 → X → ℝ;  s : ∀ (i : Fin 43) (k : Fin 3), Sm (g i k)
 --> l : ∀ (i : Fin 43) (x : X), 1 / √(‖x i - c‖ ^ 2 + e) - 43 ≤ ∑ k, ((fderiv ℝ (g i k) x) (ee i k) / 2 - 43 * g i k x ^ 2)
 choose w a b d using fun i k=>ibp h (s i k) (ee i k)
 --> w : Fin 43 → Fin 3 → X → ℝ;  a : ∀ (i : Fin 43) (k : Fin 3), Integrable (w i k) volume
 --> b : ∀ (i : Fin 43) (k : Fin 3), ∫ (x : X), w i k x = 0
 --> d : ∀ (i : Fin 43) (k : Fin 3) (x : X), ((fderiv ℝ (g i k) x) (ee i k) / 2 - 43 * g i k x ^ 2) * f x ^ 2 ≤ (fderiv ℝ f x) (ee i k) ^ 2 / 172 + w i k x
 have a1 i:=integrable_finset_sum Finset.univ fun k _=>a i k
 --> a1 : ∀ (i : Fin 43), Integrable (fun a => ∑ i_1, w i i_1 a) volume
 have a2:=integrable_finset_sum Finset.univ fun i _=>a1 i
 --> a2 : Integrable (fun a => ∑ i, ∑ i_1, w i i_1 a) volume
 have j:=iq h (continuous_const (y:=1849))
 --> j : Integrable (fun x => 1849 * f x ^ 2) volume
 have k:=(ik h).div_const 86
 --> k : Integrable (fun x => K f x / 86) volume
 have m:=integral_mono (iu.sub j) (k.add a2) fun x=>by
  --> x : X  ⊢ (u - fun x => 1849 * f x ^ 2) x ≤ ((fun x => K f x / 86) + fun a => ∑ i, ∑ i_1, w i i_1 a) x
  have z i:1/√(‖x i-c‖^2+e)*f x^2-43*f x^2≤(∑ k,fderiv ℝ f x (ee i k)^2/(2*1))/86+∑ k,w i k x:=by
   have:=mul_le_mul_of_nonneg_right (l i x) (sq_nonneg (f x))
   --> this : (1 / √(‖x i - c‖ ^ 2 + e) - 43) * f x ^ 2 ≤ (∑ k, ((fderiv ℝ (g i k) x) (ee i k) / 2 - 43 * g i k x ^ 2)) * f x ^ 2
   simp only [Fin.sum_univ_three] at this ⊢
   --> this : … ≤ ((fderiv ℝ (g i 0) x) (ee i 0) / 2 - 43 * g i 0 x ^ 2 + ((fderiv ℝ (g i 1) x) (ee i 1) / 2 - 43 * g i 1 x ^ 2) + ((fderiv ℝ (g i 2) x) (ee i 2) / 2 - 43 * g i 2 x ^ 2)) * f x ^ 2
   --> ⊢ … ≤ ((fderiv ℝ f x) (ee i 0) ^ 2 / (2 * 1) + (fderiv ℝ f x) (ee i 1) ^ 2 / (2 * 1) + (fderiv ℝ f x) (ee i 2) ^ 2 / (2 * 1)) / 86 + (w i 0 x + w i 1 x + w i 2 x)
   linarith [d i 0 x,d i 1 x,d i 2 x]
  have y:=Finset.sum_le_sum (s:=.univ) fun i _=>z i
  --> y : ∑ i, (1 / √(‖x i - c‖ ^ 2 + e) * f x ^ 2 - 43 * f x ^ 2) ≤ ∑ i, ((∑ k, (fderiv ℝ f x) (ee i k) ^ 2 / (2 * 1)) / 86 + ∑ k, w i k x)
  rw [Finset.sum_sub_distrib,Finset.sum_add_distrib,←Finset.sum_mul,←Finset.sum_div] at y
  --> y : (∑ i, 1 / √(‖x i - c‖ ^ 2 + e)) * f x ^ 2 - ∑ x_1, 43 * f x ^ 2 ≤ (∑ i, ∑ k, …) / 86 + ∑ x_1, ∑ k, w x_1 k x
  refine le_trans (le_of_eq ?_) y
  --> ⊢ (u - fun x => 1849 * f x ^ 2) x = (∑ i, 1 / √(‖x i - c‖ ^ 2 + e)) * f x ^ 2 - ∑ x_1, 43 * f x ^ 2
  simp [u];/-> ⊢ 1849 * f x ^ 2 = 43 * (43 * f x ^ 2) -/ ring
 --> m : ∫ (x : X), (u - fun x => 1849 * f x ^ 2) x ≤ ∫ (x : X), ((fun x => K f x / 86) + fun a => ∑ i, ∑ i_1, w i i_1 a) x
 rw [integral_sub' iu j,integral_add' k a2,integral_finset_sum _ fun i _=>a1 i] at m
 --> m : (∫ (a : X), u a) - ∫ (a : X), 1849 * f a ^ 2 ≤ (∫ (a : Fin 43 → Space), K f a / 86) + ∑ i, ∫ (a : X), ∑ i_1, w i i_1 a ∂volume
 simp only [fun i=>integral_finset_sum Finset.univ fun k _=>a i k,b,Finset.sum_const_zero,integral_div,integral_const_mul,h.2.2.2] at m
 --> m : (∫ (a : X), u a) - 1849 * 1 ≤ (∫ (a : Fin 43 → Space), K f a) / 86 + 0
 exact ⟨iu,by unfold B;/-> ⊢ ∫ (x : X), u x ≤ (∫ (x : Fin 43 → Space), K f x) / 86 + 1849 -/ linarith⟩
open Filter Topology
lemma ub (h:St f) (c:Space):Integrable (U f c) ∧ ∫ x,U f c x≤B f:=by
 let u (n:ℕ) (x:X):=(∑ i,1/√(‖x i-c‖^2+1/(n+1)))*f x^2
 have r n:Integrable (u n) ∧ ∫ x,u n x≤B f:=reg h c (by positivity)
 have p n x:0≤u n x:=by positivity
 have t:∀ᵐ x:X,Tendsto (u · x) atTop (𝓝 (U f c x)):=by
  have:∀ᵐ x:X,∀ i,x i≠c:=ae_all_iff.2 fun i=>Measure.ae_eval_ne (fun _:Fin 43=>(volume:Measure Space)) i c
  filter_upwards [this] with x hx
  --> x : X;  hx : ∀ (i : Fin 43), x i ≠ c
  refine (tendsto_finset_sum _ fun i _=>tendsto_const_nhds.div ?_ (by simpa [sub_eq_zero] using hx i)).mul_const _
  --> i : Fin 43;  x✝ : i ∈ Finset.univ
  --> ⊢ Tendsto (fun x_1 => √(‖x i - c‖ ^ 2 + 1 / (↑x_1 + 1))) atTop (𝓝 ‖x i - c‖)
  have z:=((tendsto_one_div_add_atTop_nhds_zero_nat (𝕜:=ℝ)).const_add (‖x i-c‖^2)).sqrt
  --> z : Tendsto (fun x_1 => √(‖x i - c‖ ^ 2 + 1 / (↑x_1 + 1))) atTop (𝓝 √(‖x i - c‖ ^ 2 + 0))
  rwa [add_zero,Real.sqrt_sq (norm_nonneg _)] at z
 have l:∫⁻ x,ENNReal.ofReal (U f c x)≤.ofReal (B f):=by
  rw [←lintegral_congr_ae (t.mono fun x a=>(ENNReal.tendsto_ofReal a).liminf_eq)]
  --> ⊢ ∫⁻ (a : X), liminf (fun a_1 => ENNReal.ofReal (u a_1 a)) atTop ≤ ENNReal.ofReal (B f)
  refine (lintegral_liminf_le' fun n=>(r n).1.aemeasurable.ennreal_ofReal).trans (liminf_le_of_frequently_le' (.of_forall fun n=>?_))
  --> n : ℕ  ⊢ ∫⁻ (a : X), ENNReal.ofReal (u n a) ≤ ENNReal.ofReal (B f)
  rw [←ofReal_integral_eq_lintegral_ofReal (r n).1 (.of_forall (p n))]
  --> ⊢ ENNReal.ofReal (∫ (x : X), u n x) ≤ ENNReal.ofReal (B f)
  exact ENNReal.ofReal_le_ofReal (r n).2
 have i:Integrable (U f c):=⟨Measurable.aestronglyMeasurable (by have:=h.1.continuous.measurable;unfold U;fun_prop),(hasFiniteIntegral_iff_ofReal (.of_forall (up f c))).2 (l.trans_lt (by simp))⟩
 rw [←ofReal_integral_eq_lintegral_ofReal i (.of_forall (up f c))] at l
 --> l : ENNReal.ofReal (∫ (x : X), U f c x) ≤ ENNReal.ofReal (B f)
 exact ⟨i,(ENNReal.ofReal_le_ofReal_iff ((integral_nonneg (p 0)).trans (r 0).2)).1 l⟩
abbrev L:=List (ℝ×Space)
def A (f:X→ℝ) (l:L) (x:X):=(l.map fun n=>n.1*U f n.2 x).sum
def W (f:X→ℝ) (x:X):=(∑ i,∑ j∈Finset.Iio i,1/‖x i-x j‖)*f x^2
lemma ab (h:St f) (l:L) (p:∀ n∈l,0≤n.1):Integrable (A f l) ∧ 0≤∫ x,A f l x ∧ ∫ x,A f l x≤(l.map (·.1)).sum*B f:=by
 unfold A
 --> ⊢ Integrable (fun x => (List.map (fun n => n.1 * U f n.2 x) l).sum) volume ∧ 0 ≤ ∫ (x : X), (List.map (fun n => n.1 * U f n.2 x) l).sum ∧ ∫ (x : X), (List.map (fun n => n.1 * U f n.2 x) l).sum ≤ …
 induction l with
 --> p : ∀ n ∈ [], 0 ≤ n.1
 --> ⊢ Integrable (fun x => (List.map (fun n => n.1 * U f n.2 x) []).sum) volume ∧ 0 ≤ ∫ (x : X), (List.map (fun n => n.1 * U f n.2 x) []).sum ∧ ∫ (x : X), (List.map (fun n => n.1 * U f n.2 x) []).sum ≤ (List.map (fun x => x.1) []).sum * B f
 | nil=>simp
 | cons n l ih=>
  --> n : ℝ × Space;  l : List (ℝ × Space)
  --> ih : (∀ n ∈ l, 0 ≤ n.1) → Integrable (fun x => (List.map (fun n => n.1 * U f n.2 x) l).sum) volume ∧ 0 ≤ ∫ (x : X), (List.map (fun n => n.1 * U f n.2 x) l).sum ∧ ∫ (x : X), (List.map (fun n => n.1 * U f n.2 x) l).sum ≤ (List.map (fun x => x.1) l).sum * B f
  --> p : ∀ n_1 ∈ n :: l, 0 ≤ n_1.1
  --> ⊢ Integrable (fun x => (List.map (fun n => n.1 * U f n.2 x) (n :: l)).sum) volume ∧ 0 ≤ ∫ (x : X), (List.map (fun n => n.1 * U f n.2 x) (n :: l)).sum ∧ ∫ (x : X), (List.map (fun n => n.1 * U f n.2 x) (n :: l)).sum ≤ (List.map (fun x => x.1) (n :: l)).sum * B f
  obtain ⟨p,q⟩:=List.forall_mem_cons.1 p
  --> p : 0 ≤ n.1;  q : ∀ x ∈ l, 0 ≤ x.1
  obtain ⟨a,b,c⟩:=ih q
  --> a : Integrable (fun x => (List.map (fun n => n.1 * U f n.2 x) l).sum) volume
  --> b : 0 ≤ ∫ (x : X), (List.map (fun n => n.1 * U f n.2 x) l).sum
  --> c : ∫ (x : X), (List.map (fun n => n.1 * U f n.2 x) l).sum ≤ (List.map (fun x => x.1) l).sum * B f
  obtain ⟨d,e⟩:=ub h n.2
  --> d : Integrable (U f n.2) volume;  e : ∫ (x : X), U f n.2 x ≤ B f
  have:0≤∫ x,U f n.2 x:=integral_nonneg (up _ _)
  simp only [List.map_cons,List.sum_cons]
  --> ⊢ Integrable (fun x => n.1 * U f n.2 x + (List.map (fun n => n.1 * U f n.2 x) l).sum) volume ∧ 0 ≤ ∫ (x : X), n.1 * U f n.2 x + (List.map (fun n => n.1 * U f n.2 x) l).sum ∧ ∫ (x : X), n.1 * U f n.2 x + (List.map (fun n => n.1 * U f n.2 x) l).sum ≤ (n.1 + (List.map (fun x => x.1) l).sum) * B f
  rw [integral_add (d.const_mul _) a,integral_const_mul]
  --> ⊢ … ∧ 0 ≤ (n.1 * ∫ (a : X), U f n.2 a) + ∫ (a : X), (List.map (fun n => n.1 * U f n.2 a) l).sum ∧ (n.1 * ∫ (a : X), U f n.2 a) + ∫ (a : X), (List.map (fun n => n.1 * U f n.2 a) l).sum ≤ …
  exact ⟨(d.const_mul _).add a,by positivity,by nlinarith⟩
def G (l:L):=(∀ n∈l,0≤n.1) ∧ (l.map (·.1)).sum=43 ∧ 0≤nuclearRepulsion l
abbrev E (l:L):=(molecule 43 22 l).energy
open Classical in
lemma en (h:St f) {l} (g:G l):E l f=if Integrable (W f) then (∫ x,K f x)-(∫ x,A f l x)+nuclearRepulsion l+∫ x,W f x else 0:=by
 have z (l:L) x:A f l x=(∑ i,(l.map fun n=>n.1/‖x i-n.2‖).sum)*f x^2:=by
  unfold A
  --> ⊢ (List.map (fun n => n.1 * U f n.2 x) l).sum = (∑ i, (List.map (fun n => n.1 / ‖x i - n.2‖) l).sum) * f x ^ 2
  induction l with
  --> g : G l
  --> ⊢ (List.map (fun n => n.1 * U f n.2 x) []).sum = (∑ i, (List.map (fun n => n.1 / ‖x i - n.2‖) []).sum) * f x ^ 2
  | nil=>simp
  | cons n l ih=>
   --> n : ℝ × Space;  l : List (ℝ × Space)
   --> ih : (List.map (fun n => n.1 * U f n.2 x) l).sum = (∑ i, (List.map (fun n => n.1 / ‖x i - n.2‖) l).sum) * f x ^ 2
   --> ⊢ (List.map (fun n => n.1 * U f n.2 x) (n :: l)).sum = (∑ i, (List.map (fun n => n.1 / ‖x i - n.2‖) (n :: l)).sum) * f x ^ 2
   simp only [List.map_cons,List.sum_cons,ih,Finset.sum_add_distrib]
   --> ⊢ n.1 * U f n.2 x + (∑ i, (List.map (fun n => n.1 / ‖x i - n.2‖) l).sum) * f x ^ 2 = (∑ x_1, n.1 / ‖x x_1 - n.2‖ + ∑ i, (List.map (fun n => n.1 / ‖x i - n.2‖) l).sum) * f x ^ 2
   simp only [U,div_eq_mul_inv,←Finset.mul_sum];/-> ⊢ n.1 * ((1 * ∑ i, ‖x i - n.2‖⁻¹) * f x ^ 2) + (∑ x_1, (List.map (fun n => n.1 * ‖x x_1 - n.2‖⁻¹) l).sum) * f x ^ 2 = (n.1 * ∑ i, ‖x i - n.2‖⁻¹ + ∑ x_1, (List.map (fun n => n.1 * ‖x x_1 - n.2‖⁻¹) l).sum) * f x ^ 2 -/ ring
 have e:E l f=∫ x,(K f-A f l+(fun x=>nuclearRepulsion l*f x^2)+W f) x:=by
  refine integral_congr_ae (.of_forall fun x=>?_)
  --> x : Fin 43 → Space
  --> ⊢ (fun x => kinetic (molecule 43 22 l).mass f x + (molecule 43 22 l).potential x * f x ^ 2) x = …
  simp only [molecule,coulomb,Pi.add_apply,Pi.sub_apply,z,W,K,Finset.sum_sub_distrib];/-> ⊢ kinetic (fun x => 1) f x + (∑ x_1, ∑ j < x_1, 1 / ‖x x_1 - x j‖ - ∑ x_1, (List.map (fun n => n.1 / ‖x x_1 - n.2‖) l).sum + nuclearRepulsion l) * f x ^ 2 = kinetic (fun x => 1) f x - (∑ x_1, (List.map (fun n => n.1 / ‖x x_1 - n.2‖) l).sum) * f x ^ 2 + nuclearRepulsion l * f x ^ 2 + (∑ x_1, ∑ j < x_1, 1 / ‖x x_1 - x j‖) * f x ^ 2 -/ ring
 have a:=(ab h l g.1).1
 --> a : Integrable (A f l) volume
 have b:=(ik h).sub a
 --> b : Integrable (K f - A f l) volume
 have c:=iq h (continuous_const (y:=nuclearRepulsion l))
 --> c : Integrable (fun x => nuclearRepulsion l * f x ^ 2) volume
 rw [e];split_ifs with w
 --> w : Integrable (W f) volume
 --> ⊢ ∫ (x : Fin 43 → Space), ((K f - A f l + fun x => nuclearRepulsion l * f x ^ 2) + W f) x = …
 · rw [integral_add' (b.add c) w,integral_add' b c,integral_sub' (ik h) a,integral_const_mul,h.2.2.2,mul_one]
 --> w : ¬Integrable (W f) volume
 --> ⊢ ∫ (x : Fin 43 → Space), ((K f - A f l + fun x => nuclearRepulsion l * f x ^ 2) + W f) x = 0
 · exact integral_undef fun i=>w (by simpa only [add_sub_cancel_left] using Integrable.sub (f:=_+W f) i (b.add c))
lemma ex:∃ f,St f:=by
 let p:X:=fun i=>EuclideanSpace.single 0 (i.val:ℝ)
 let b:ContDiffBump (0:Space):=⟨‖p‖+1,‖p‖+2,by positivity,by linarith⟩
 obtain ⟨v,hv⟩:∃ v:X→ℝ,v=fun x=>(Matrix.vandermonde fun i=>x i 0).det:=⟨_,rfl⟩
 let f (x:X):=v x*∏ i,b (x i)
 have s:Sm f:=by
  refine ContDiff.mul ?_ (contDiff_prod fun i _=>b.contDiff.comp (by fun_prop))
  --> ⊢ ContDiff ℝ (↑⊤) v
  simp only [hv,Matrix.det_vandermonde]
  --> ⊢ ContDiff ℝ ↑⊤ fun x => ∏ i, ∏ j > i, ((x j).ofLp 0 - (x i).ofLp 0)
  exact contDiff_prod fun i _=>contDiff_prod fun j _=>by fun_prop
 have k:HasCompactSupport f:=by
  refine .intro (isCompact_univ_pi fun _=>b.hasCompactSupport) fun x h=>?_
  --> x : X;  h : x ∉ Set.univ.pi fun x => tsupport ↑b  ⊢ f x = 0
  obtain ⟨i,h⟩:=not_forall.1 (mt Set.mem_univ_pi.2 h)
  --> i : Fin 43;  h : x i ∉ tsupport ↑b
  exact mul_eq_zero_of_right _ (Finset.prod_eq_zero (Finset.mem_univ i) (image_eq_zero_of_notMem_tsupport h))
 have n:f p≠0:=by
  refine mul_ne_zero ?_ (Finset.prod_ne_zero_iff.2 fun i _=>?_)
  --> ⊢ v p ≠ 0
  · simp only [hv,Matrix.det_vandermonde_ne_zero_iff];intro i j;/-> i j : Fin 43  ⊢ (fun i => (p i).ofLp 0) i = (fun i => (p i).ofLp 0) j → i = j -/ simp [p,Fin.ext_iff]
  --> i : Fin 43;  x✝ : i ∈ Finset.univ  ⊢ ↑b (p i) ≠ 0
  · rw [b.one_of_mem_closedBall (by simp only [mem_closedBall_zero_iff,b];linarith [norm_le_pi_norm p i])];/-> ⊢ 1 ≠ 0 -/ simp
 have q:0<∫ x,f x^2:=by
  simp only [sq]
  --> ⊢ 0 < ∫ (x : X), f x * f x
  exact (s.mul s).continuous.integral_pos_of_hasCompactSupport_nonneg_nonzero (x:=p) k.mul_left (fun x=>mul_self_nonneg _) (mul_ne_zero n n)
 refine ⟨fun x=>(√(∫ x,f x^2))⁻¹*f x,contDiff_const.mul s,k.mul_left,fun i j h _ x=>?_,?_⟩
 --> i j : Fin 43;  h : i ≠ j;  x✝ : ↑i < 22 ↔ ↑j < 22;  x : Fin 43 → Space
 --> ⊢ (fun x => (√(∫ (x : X), f x ^ 2))⁻¹ * f x) (x ∘ ⇑(Equiv.swap i j)) = -(fun x => (√(∫ (x : X), f x ^ 2))⁻¹ * f x) x
 · have a:v (x∘Equiv.swap i j)= -v x:=by
    have:=Matrix.det_permute (Equiv.swap i j) (Matrix.vandermonde fun i=>x i 0)
    --> this : ((Matrix.vandermonde fun i => (x i).ofLp 0).submatrix (⇑(Equiv.swap i j)) id).det = ↑↑(Equiv.Perm.sign (Equiv.swap i j)) * (Matrix.vandermonde fun i => (x i).ofLp 0).det
    simp only [Equiv.Perm.sign_swap h,Units.val_neg,Units.val_one,Int.cast_neg,Int.cast_one,neg_one_mul] at this
    --> this : ((Matrix.vandermonde fun i => (x i).ofLp 0).submatrix (⇑(Equiv.swap i j)) id).det = -(Matrix.vandermonde fun i => (x i).ofLp 0).det
    simp only [hv];rw [←this];/-> ⊢ (Matrix.vandermonde fun i_1 => ((x ∘ ⇑(Equiv.swap i j)) i_1).ofLp 0).det = ((Matrix.vandermonde fun i => (x i).ofLp 0).submatrix (⇑(Equiv.swap i j)) id).det -/ exact congrArg Matrix.det rfl
   simp only [f,a,Function.comp_apply,Equiv.prod_comp (Equiv.swap i j) (fun i=>b (x i)),neg_mul,mul_neg]
 --> ⊢ ∫ (x : X), (fun x => (√(∫ (x : X), f x ^ 2))⁻¹ * f x) x ^ 2 = 1
 · simp only [mul_pow,integral_const_mul,inv_pow,Real.sq_sqrt q.le,inv_mul_cancel₀ q.ne']
lemma small:∃ f,St f ∧ (∫ x,K f x)+(∫ x,W f x)<0.01:=by
 obtain ⟨f,h⟩:=ex
 --> f : X → ℝ;  h : St f
 have c:Continuous fun t:ℝ=>t^2*(∫ x,K f x)+t*∫ x,W f x:=by fun_prop
 obtain ⟨t,p,l⟩:=((c.tendsto 0).eventually_lt_const (u:=0.01) (by norm_num)).exists_gt
 --> t : ℝ;  p : 0 < t;  l : (t ^ 2 * ∫ (x : Fin 43 → Space), K f x) + t * ∫ (x : X), W f x < 1e-2
 obtain ⟨a,z⟩:∃ a:ℝ,∀ g:X→ℝ,∫ x,a^2*g (t • x)=∫ x,g x:=by
  have q:=pow_pos p (Module.finrank ℝ X)
  --> q : 0 < t ^ Module.finrank ℝ X
  refine ⟨√(t^Module.finrank ℝ X),fun g=>?_⟩
  --> g : X → ℝ  ⊢ ∫ (x : X), √(t ^ Module.finrank ℝ X) ^ 2 * g (t • x) = ∫ (x : X), g x
  rw [integral_const_mul,Measure.integral_comp_smul_of_nonneg volume g t (hR:=p.le),Real.sq_sqrt q.le,smul_eq_mul,mul_inv_cancel_left₀ q.ne']
 let g (x:X):=a*f (t • x)
 have k x:K g x=t^2*(a^2*K f (t • x)):=by
  have d:HasFDerivAt g _ x:=((h.1.differentiable (by simp) (t • x)).hasFDerivAt.comp x ((hasFDerivAt_id (𝕜:=ℝ) x).const_smul t)).const_mul a
  --> d : HasFDerivAt g (a • fderiv ℝ f (t • x) ∘SL (t • ContinuousLinearMap.id ℝ (Fin 43 → Space))) x
  simp only [K,kinetic,d.fderiv,Finset.mul_sum]
  --> ⊢ ∑ x_1, ∑ x_2, (a • fderiv ℝ f (t • x) ∘SL (t • ContinuousLinearMap.id ℝ (Fin 43 → Space))) (Pi.single x_1 (EuclideanSpace.single x_2 1)) ^ 2 / (2 * 1) = ∑ x_1, ∑ i, t ^ 2 * (a ^ 2 * ((fderiv ℝ f (t • x)) (Pi.single x_1 (EuclideanSpace.single i 1)) ^ 2 / (2 * 1)))
  refine Finset.sum_congr rfl fun i _=>Finset.sum_congr rfl fun j _=>?_
  --> i : Fin 43;  x✝¹ : i ∈ Finset.univ;  j : Fin 3;  x✝ : j ∈ Finset.univ
  --> ⊢ … (Pi.single i (EuclideanSpace.single j 1)) ^ 2 / (2 * 1) = t ^ 2 * (a ^ 2 * ((fderiv ℝ f (t • x)) (Pi.single i (EuclideanSpace.single j 1)) ^ 2 / (2 * 1)))
  simp;/-> ⊢ (a * (t * …)) ^ 2 / 2 = t ^ 2 * (a ^ 2 * ((fderiv ℝ f (t • x)) (Pi.single i (EuclideanSpace.single j 1)) ^ 2 / 2)) -/ ring
 have w x:W g x=t*(a^2*W f (t • x)):=by
  simp only [W,g,Pi.smul_apply,←smul_sub,norm_smul,Real.norm_of_nonneg p.le,one_div,mul_inv,←Finset.mul_sum]
  --> ⊢ (∑ x_1, ∑ x_2 < x_1, ‖x x_1 - x x_2‖⁻¹) * (a * f (t • x)) ^ 2 = t * (a ^ 2 * ((t⁻¹ * ∑ i, ∑ i_1 < i, ‖x i - x i_1‖⁻¹) * f (t • x) ^ 2))
  field_simp
 refine ⟨g,⟨contDiff_const.mul (h.1.comp (contDiff_const_smul t)),(h.2.1.comp_smul p.ne').mul_left,fun i j u v x=>?_,?_⟩,?_⟩
 --> i j : Fin 43;  u : i ≠ j;  v : ↑i < 22 ↔ ↑j < 22;  x : Fin 43 → Space
 --> ⊢ g (x ∘ ⇑(Equiv.swap i j)) = -g x
 · exact (congrArg (a*·) (h.2.2.1 i j u v (t • x))).trans (mul_neg _ _)
 --> ⊢ ∫ (x : X), g x ^ 2 = 1
 · simp only [g,mul_pow];/-> ⊢ ∫ (x : X), a ^ 2 * f (t • x) ^ 2 = 1 -/ exact (z (f ·^2)).trans h.2.2.2
 --> ⊢ (∫ (x : Fin 43 → Space), K g x) + ∫ (x : X), W g x < 1e-2
 · simp only [k,w];/-> ⊢ (∫ (x : Fin 43 → Space), t ^ 2 * (a ^ 2 * K f (t • x))) + ∫ (x : X), t * (a ^ 2 * W f (t • x)) < 1e-2 -/ rwa [integral_const_mul,z,integral_const_mul,z]
lemma low (h:St f) {l} (g:G l):0≤∫ x,K f x ∧ 0≤∫ x,W f x ∧ 0≤∫ x,A f l x ∧ ∫ x,A f l x≤43*((∫ x,K f x)/86+1849):=by
 have:=(ab h l g.1).2
 --> this : 0 ≤ ∫ (x : X), A f l x ∧ ∫ (x : X), A f l x ≤ (List.map (fun x => x.1) l).sum * B f
 rw [g.2.1] at this
 --> this : 0 ≤ ∫ (x : X), A f l x ∧ ∫ (x : X), A f l x ≤ 43 * B f
 exact ⟨integral_nonneg fun x=>by unfold K kinetic;positivity,integral_nonneg fun x=>by unfold W;positivity,this⟩
lemma cmpr {l m} {s:ℝ} (g:G l) (k:G m) (d:∃ a b,∀ f,A f l+U f a=A f m+U f b) (r:nuclearRepulsion m-nuclearRepulsion l≤ s) (hs:-99≤ s):(molecule 43 22 m).groundEnergy<(molecule 43 22 l).groundEnergy+3614+s:=by
 have le {l} (g:G l) {f} (h:St f):(molecule 43 22 l).groundEnergy≤E l f:=by
  refine csInf_le ⟨-99999,?_⟩ ⟨f,h,rfl⟩
  --> ⊢ -99999 ∈ lowerBounds ((molecule 43 22 l).energy '' {ψ | (molecule 43 22 l).IsState ψ})
  rintro _ ⟨f,h,rfl⟩
  --> h✝ : St f✝;  f : (Fin 43 → Space) → ℝ;  h : f ∈ {ψ | (molecule 43 22 l).IsState ψ}
  --> ⊢ -99999 ≤ (molecule 43 22 l).energy f
  obtain ⟨_,_,_,_⟩:=low h g
  --> left✝² : 0 ≤ ∫ (x : Fin 43 → Space), K f x;  left✝¹ : 0 ≤ ∫ (x : X), W f x
  --> left✝ : 0 ≤ ∫ (x : X), A f l x
  --> right✝ : ∫ (x : X), A f l x ≤ 43 * ((∫ (x : Fin 43 → Space), K f x) / 86 + 1849)
  change _≤E l f
  --> ⊢ -99999 ≤ E l f
  rw [en h g];/-> ⊢ -99999 ≤ if Integrable (W f) volume then ((∫ (x : Fin 43 → Space), K f x) - ∫ (x : X), A f l x) + nuclearRepulsion l + ∫ (x : X), W f x else 0 -/ split_ifs <;> linarith [g.2.2]
 have u {l} (g:G l):(molecule 43 22 l).groundEnergy≤nuclearRepulsion l+0.01:=by
  obtain ⟨f,h,q⟩:=small
  --> f : X → ℝ;  h : St f;  q : (∫ (x : Fin 43 → Space), K f x) + ∫ (x : X), W f x < 1e-2
  apply (le g h).trans
  --> ⊢ E l f ≤ nuclearRepulsion l + 1e-2
  rw [en h g];/-> ⊢ (if Integrable (W f) volume then ((∫ (x : Fin 43 → Space), K f x) - ∫ (x : X), A f l x) + nuclearRepulsion l + ∫ (x : X), W f x else 0) ≤ nuclearRepulsion l + 1e-2 -/ split_ifs <;> linarith [g.2.2,(low h g).2.2.1]
 obtain ⟨_,⟨f,h,rfl⟩,q⟩:=Real.lt_sInf_add_pos (Set.Nonempty.image (E l) (s:={f|St f}) ex) (ε:=0.01) (by norm_num)
 --> f : (Fin 43 → Space) → ℝ;  h : f ∈ {f | St f};  q : E l f < sInf (E l '' {f | St f}) + 1e-2
 change _<(molecule 43 22 l).groundEnergy+_ at q
 --> q : E l f < (molecule 43 22 l).groundEnergy + 1e-2
 obtain ⟨a,b,d⟩:=d
 --> a b : Space;  d : ∀ (f : X → ℝ), A f l + U f a = A f m + U f b
 have e:∫ x,(A f l+U f a) x=∫ x,(A f m+U f b) x:=by rw [d]
 rw [integral_add' (ab h l g.1).1 (ub h a).1,integral_add' (ab h m k.1).1 (ub h b).1] at e
 --> e : (∫ (a : X), A f l a) + ∫ (a_1 : X), U f a a_1 = (∫ (a : X), A f m a) + ∫ (a : X), U f b a
 have v:=le k h
 --> v : (molecule 43 22 m).groundEnergy ≤ E m f
 have y:=(ub h b).2
 --> y : ∫ (x : X), U f b x ≤ B f
 have:0≤∫ x,U f a x:=integral_nonneg (up _ _)
 obtain ⟨_,_,_,_⟩:=low h g
 --> left✝² : 0 ≤ ∫ (x : Fin 43 → Space), K f x;  left✝¹ : 0 ≤ ∫ (x : X), W f x
 --> left✝ : 0 ≤ ∫ (x : X), A f l x
 --> right✝ : ∫ (x : X), A f l x ≤ 43 * ((∫ (x : Fin 43 → Space), K f x) / 86 + 1849)
 rw [en h g] at q;rw [en h k] at v;unfold B at y
 --> q : (if Integrable (W f) volume then ((∫ (x : Fin 43 → Space), K f x) - ∫ (x : X), A f l x) + nuclearRepulsion l + ∫ (x : X), W f x else 0) < …
 --> v : (molecule 43 22 m).groundEnergy ≤ if Integrable (W f) volume then ((∫ (x : Fin 43 → Space), K f x) - ∫ (x : X), A f m x) + nuclearRepulsion m + ∫ (x : X), W f x else 0
 --> y : ∫ (x : X), U f b x ≤ (∫ (x : Fin 43 → Space), K f x) / 86 + 1849
 split_ifs at q v <;> linarith [u g,u k]
lemma g1:G nuclei:=by
 refine ⟨by simp [nuclei],by norm_num [nuclei],?_⟩
 --> ⊢ 0 ≤ nuclearRepulsion nuclei
 simp only [nuclei,nuclearRepulsion,List.map,List.sum_cons,List.sum_nil];positivity
lemma g2:G changed:=by
 refine ⟨by simp [changed],by norm_num [changed],?_⟩
 --> ⊢ 0 ≤ nuclearRepulsion changed
 simp only [changed,nuclearRepulsion,List.map,List.sum_cons,List.sum_nil];positivity
def R (a b:Space):=‖a-b‖⁻¹
lemma rr (z:ℝ) (a b:Space):z/‖a-b‖=z*R a b:=rfl
lemma rb (a b:Space) (l:ℝ) (h:0<l ∧ l^2≤‖a-b‖^2 ∧ ‖a-b‖^2≤(l+0.01)^2):(l+0.01)⁻¹≤R a b ∧ R a b≤l⁻¹:=by
 obtain ⟨p,q,r⟩:=h
 --> p : 0 < l;  q : l ^ 2 ≤ ‖a - b‖ ^ 2;  r : ‖a - b‖ ^ 2 ≤ (l + 1e-2) ^ 2
 have:l≤‖a-b‖:=by nlinarith [norm_nonneg (a-b)]
 exact ⟨inv_anti₀ (by linarith) (by nlinarith),inv_anti₀ p this⟩
set_option maxHeartbeats 4000000 in
lemma nr:0.79≤nuclearRepulsion changed-nuclearRepulsion nuclei ∧ nuclearRepulsion changed-nuclearRepulsion nuclei≤0.89:=by
 obtain ⟨_,_⟩:=rb !₂[-0.009, -0.051, -5.689] !₂[-0.036, 2.069, 5.952] 11.83 (by simp [EuclideanSpace.norm_sq_eq,Fin.sum_univ_three];norm_num)
 obtain ⟨_,_⟩:=rb !₂[-0.028, -0.866, -2.928] !₂[-0.036, 2.069, 5.952] 9.35 (by simp [EuclideanSpace.norm_sq_eq,Fin.sum_univ_three];norm_num)
 obtain ⟨_,_⟩:=rb !₂[0.043, 1.398, -1.151] !₂[-0.036, 2.069, 5.952] 7.13 (by simp [EuclideanSpace.norm_sq_eq,Fin.sum_univ_three];norm_num)
 obtain ⟨_,_⟩:=rb !₂[-1.641, 1.128, -6.102] !₂[-0.036, 2.069, 5.952] 12.19 (by simp [EuclideanSpace.norm_sq_eq,Fin.sum_univ_three];norm_num)
 obtain ⟨_,_⟩:=rb !₂[1.689, 1.028, -6.109] !₂[-0.036, 2.069, 5.952] 12.22 (by simp [EuclideanSpace.norm_sq_eq,Fin.sum_univ_three];norm_num)
 obtain ⟨_,_⟩:=rb !₂[-0.061, -1.689, -6.931] !₂[-0.036, 2.069, 5.952] 13.41 (by simp [EuclideanSpace.norm_sq_eq,Fin.sum_univ_three];norm_num)
 … (22 more lines like those above)
 obtain ⟨_,_⟩:=rb !₂[0.007, -0.125, 3.719] !₂[0.019, -4.249, 6.169] 4.79 (by simp [EuclideanSpace.norm_sq_eq,Fin.sum_univ_three];norm_num)
 simp only [changed,nuclei,nuclearRepulsion,rr,List.map,List.sum_cons,List.sum_nil]
 constructor <;> linarith
theorem main : Facts → Claim (-3613.22) ∧ ¬Claim (3614.90) := by
 have h12:=cmpr (s:=0.89) g1 g2 ⟨!₂[0.007, -0.125, 3.719],!₂[-0.036, 2.069, 5.952],fun f=>by funext x;simp only [Pi.add_apply,A,nuclei,changed,List.map,List.sum_cons,List.sum_nil];ring⟩ (by linarith [nr.1,nr.2]) (by norm_num)
 --> h12 : (molecule 43 22 changed).groundEnergy < (molecule 43 22 nuclei).groundEnergy + 3614 + 0.89
 have h11:=cmpr (s:=-0.79) g2 g1 ⟨!₂[-0.036, 2.069, 5.952],!₂[0.007, -0.125, 3.719],fun f=>by funext x;simp only [Pi.add_apply,A,nuclei,changed,List.map,List.sum_cons,List.sum_nil];ring⟩ (by linarith [nr.1,nr.2]) (by norm_num)
 --> h11 : (molecule 43 22 nuclei).groundEnergy < (molecule 43 22 changed).groundEnergy + 3614 + -0.79
 intro _;unfold Claim quantity;/-> a✝ : Facts  ⊢ -3613.22 ≤ (molecule 43 22 changed).groundEnergy - (molecule 43 22 nuclei).groundEnergy ∧ ¬3614.90 ≤ (molecule 43 22 changed).groundEnergy - (molecule 43 22 nuclei).groundEnergy -/ constructor <;> linarith
```
